# Turning C₄H₁₀BBe into C₃H₁₀BLiN: bounds proved in Lean

## Problem

I want rigorous lower and upper bounds on the change in the ground-state energy of a model transition state for passing a hydrogen atom from C₃H₈ to CH₂BBe when the charge of C13 rises to 7 and the charge of Be12 falls to 3, in hartree. It keeps its 43 electrons, and no nucleus moves. The number after an element's symbol is that nucleus's place in the list, counted from 1. The Hamiltonian is the nonrelativistic Coulomb one, with fixed point nuclei, and each energy includes their repulsion. The Lean file below gives their positions in bohr. Each energy is the infimum over states of every spin.

## Result

The exact value is between -3354 and 3099.1.

## The claim in Lean 4

```lean
import Mathlib

open MeasureTheory

abbrev Space := EuclideanSpace ℝ (Fin 3)

/-- `N` quantum particles: their masses, their potential energy, and a condition on their wave function. -/
structure Particles (N : ℕ) where
  mass : Fin N → ℝ
  potential : (Fin N → Space) → ℝ
  Allowed : ((Fin N → Space) → ℝ) → Prop

def Particles.IsState {N : ℕ} (S : Particles N) (ψ : (Fin N → Space) → ℝ) : Prop :=
  ContDiff ℝ (⊤ : ℕ∞) ψ ∧ HasCompactSupport ψ ∧ S.Allowed ψ ∧ ∫ x, ψ x ^ 2 = 1

noncomputable def kinetic {N : ℕ} (mass : Fin N → ℝ) (ψ : (Fin N → Space) → ℝ)
    (x : Fin N → Space) : ℝ :=
  ∑ i, ∑ k, fderiv ℝ ψ x (Pi.single i (EuclideanSpace.single k 1)) ^ 2 / (2 * mass i)

noncomputable def Particles.energy {N : ℕ} (S : Particles N) (ψ : (Fin N → Space) → ℝ) : ℝ :=
  ∫ x, (kinetic S.mass ψ x + S.potential x * ψ x ^ 2)

noncomputable def Particles.groundEnergy {N : ℕ} (S : Particles N) : ℝ :=
  sInf (S.energy '' {ψ | S.IsState ψ})

/-- The Pauli principle for electrons, of which the first `up` have spin up and the rest spin down. -/
def Pauli {N : ℕ} (up : ℕ) (ψ : (Fin N → Space) → ℝ) : Prop :=
  ∀ i j : Fin N, i ≠ j → (i.val < up ↔ j.val < up) → ∀ x, ψ (x ∘ Equiv.swap i j) = -ψ x

/-- The Coulomb energy of electrons at `x`, among nuclei given as (charge, position). -/
noncomputable def coulomb {N : ℕ} (nuclei : List (ℝ × Space)) (x : Fin N → Space) : ℝ :=
  ∑ i, ((∑ j ∈ Finset.Iio i, 1 / ‖x i - x j‖) - (nuclei.map fun n => n.1 / ‖x i - n.2‖).sum)

/-- The Coulomb repulsion of the nuclei, with each pair counted once. -/
noncomputable def nuclearRepulsion : List (ℝ × Space) → ℝ
  | [] => 0
  | n :: rest => (rest.map fun m => n.1 * m.1 / ‖n.2 - m.2‖).sum + nuclearRepulsion rest

/-- `N` electrons, `up` of them with spin up, among fixed nuclei. -/
noncomputable def molecule (N up : ℕ) (nuclei : List (ℝ × Space)) : Particles N where
  mass _ := 1
  potential x := coulomb nuclei x + nuclearRepulsion nuclei
  Allowed := Pauli up

/-- The same particles, with a further condition on their wave function. -/
def Particles.restrict {N : ℕ} (S : Particles N) (P : ((Fin N → Space) → ℝ) → Prop) : Particles N :=
  { S with Allowed := fun ψ => S.Allowed ψ ∧ P ψ }

/-- The same particles, with `V` added to their potential energy. -/
def Particles.perturb {N : ℕ} (S : Particles N) (V : (Fin N → Space) → ℝ) : Particles N :=
  { S with potential := fun x => S.potential x + V x }

/-- The energy levels, by the min-max principle. They are counted from 0, with multiplicity. -/
noncomputable def Particles.level {N : ℕ} (S : Particles N) (k : ℕ) : ℝ :=
  sInf {E | ∃ ψ : Fin (k + 1) → (Fin N → Space) → ℝ, ∀ c : Fin (k + 1) → ℝ, ∑ a, c a ^ 2 = 1 →
    S.IsState (∑ a, c a • ψ a) ∧ S.energy (∑ a, c a • ψ a) ≤ E}

noncomputable def mean {N : ℕ} (f ψ : (Fin N → Space) → ℝ) : ℝ :=
  ∫ x, f x * ψ x ^ 2

/-- The value of `A` in the ground state, or its least value if there are several: the lower limit of
`A ψ` as the energy of `ψ` tends to the lowest. -/
noncomputable def Particles.groundValue {N : ℕ} (S : Particles N) (A : ((Fin N → Space) → ℝ) → ℝ) : ℝ :=
  sSup {a | ∃ ε > 0, ∀ ψ, S.IsState ψ → S.energy ψ ≤ S.groundEnergy + ε → a ≤ A ψ}

noncomputable def changed : List (ℝ × Space) :=
  [(6, !₂[-0.009, -0.051, -5.689]), (6, !₂[-0.028, -0.866, -2.928]), (6, !₂[0.043, 1.398, -1.151]),
   (1, !₂[-1.641, 1.128, -6.102]), (1, !₂[1.689, 1.028, -6.109]), (1, !₂[-0.061, -1.689, -6.931]),
   (1, !₂[-1.728, -1.977, -2.553]), (1, !₂[1.603, -2.077, -2.56]), (1, !₂[1.743, 2.51, -1.47]),
   (1, !₂[-1.588, 2.61, -1.464]), (1, !₂[0.025, 0.637, 1.282]), (3, !₂[-0.036, 2.069, 5.952]),
   (7, !₂[0.007, -0.125, 3.719]), (5, !₂[0.016, -2.424, 4.888]), (1, !₂[-0.07, 3.786, 7.779]),
   (1, !₂[0.019, -4.249, 6.169])]

noncomputable def nuclei : List (ℝ × Space) :=
  [(6, !₂[-0.009, -0.051, -5.689]), (6, !₂[-0.028, -0.866, -2.928]), (6, !₂[0.043, 1.398, -1.151]),
   (1, !₂[-1.641, 1.128, -6.102]), (1, !₂[1.689, 1.028, -6.109]), (1, !₂[-0.061, -1.689, -6.931]),
   (1, !₂[-1.728, -1.977, -2.553]), (1, !₂[1.603, -2.077, -2.56]), (1, !₂[1.743, 2.51, -1.47]),
   (1, !₂[-1.588, 2.61, -1.464]), (1, !₂[0.025, 0.637, 1.282]), (4, !₂[-0.036, 2.069, 5.952]),
   (6, !₂[0.007, -0.125, 3.719]), (5, !₂[0.016, -2.424, 4.888]), (1, !₂[-0.07, 3.786, 7.779]),
   (1, !₂[0.019, -4.249, 6.169])]

noncomputable def quantity : ℝ :=
  (molecule 43 22 changed).groundEnergy
    - (molecule 43 22 nuclei).groundEnergy

def Claim (bound : ℝ) : Prop :=
  bound ≤ quantity
```

No numerical facts are assumed, so `Facts` below is just `True`.

## Proof

Comments that start with `-->` or `/->` are Lean's own output: what is new in the first goal and its hypotheses before the next tactic, apart from very long entries. In them, … is a subterm that hasn't changed since that goal or hypothesis was last shown.

```lean
noncomputable section
open Filter Topology
abbrev X := Fin 43 → Space
instance : (volume : Measure X).IsAddHaarMeasure := Measure.pi.isAddHaarMeasure _
abbrev St := (molecule 43 22 []).IsState
def D (f:X→ℝ) (i:Fin 43) (k:Fin 3) (x:X) := fderiv ℝ f x (Pi.single i (EuclideanSpace.single k 1))
def K (f:X→ℝ) (i:Fin 43) := ∑ k, ∫ x, D f i k x^2
section
variable {f:X→ℝ} (h:St f)
include h
lemma dc (i k) : Continuous (D f i k) := (h.1.continuous_fderiv (by simp)).clm_apply continuous_const
lemma di (i k) : Integrable (fun x => D f i k x^2) := by
  have c : HasCompactSupport (D f i k) := h.2.1.fderiv_apply ℝ _
  simp only [sq]
  --> ⊢ Integrable (fun x => D f i k x * D f i k x) volume
  exact ((dc h i k).mul (dc h i k)).integrable_of_hasCompactSupport c.mul_left
lemma ii {g:X→ℝ} (c:Continuous g) (z:∀ x,f x=0 → g x=0) : Integrable g :=
  c.integrable_of_hasCompactSupport (h.2.1.mono fun x a b => a (z x b))
lemma iw {g:X→ℝ} (c:Continuous g) : Integrable (fun x => g x*f x^2) :=
  ii h (c.mul (h.1.continuous.pow 2)) (by intro x z; /-> x : X;  z : f x = 0  ⊢ g x * f x ^ 2 = 0 -/ simp [z])
lemma ib (i k) (c:ℝ) (g p:X→ℝ) (cg:Continuous g) (cp:Continuous p)
    (d:∀ x,HasLineDerivAt ℝ g (p x) x (Pi.single i (EuclideanSpace.single k 1))) :
    ∫ x,(c*p x-c^2*g x^2)*f x^2 ≤ ∫ x,D f i k x^2 := by
  have cf := h.1.continuous
  --> cf : Continuous f
  have cd := dc h i k
  --> cd : Continuous (D f i k)
  have a : Integrable (fun x => g x*(2*f x*D f i k x)) := ii h (by fun_prop) (by intro x z; /-> x : X;  z : f x = 0  ⊢ g x * (2 * f x * D f i k x) = 0 -/ simp [z])
  have b := iw h cp
  --> b : Integrable (fun x => p x * f x ^ 2) volume
  have e : ∫ x,g x*(2*f x*D f i k x) = -∫ x,p x*f x^2 := by
    apply integral_bilinear_hasLineDerivAt_right_eq_neg_left_of_integrable (B:=ContinuousLinearMap.mul ℝ ℝ) b a (iw h cg) (fun x _ => d x)
    --> ⊢ ∀ x ∈ tsupport g, HasLineDerivAt ℝ (fun x => f x ^ 2) (2 * f x * D f i k x) x (Pi.single i (EuclideanSpace.single k 1))
    intro x _
    --> x : X;  a✝ : x ∈ tsupport g
    have := HasDerivAt.fun_pow ((h.1.differentiable (by simp) x).hasFDerivAt.hasLineDerivAt (Pi.single i (EuclideanSpace.single k 1))) 2
    --> this : HasDerivAt (fun i_1 => f (x + i_1 • Pi.single i (EuclideanSpace.single k 1)) ^ 2) (↑2 * f (x + 0 • Pi.single i (EuclideanSpace.single k 1)) ^ (2 - 1) * (fderiv ℝ f x) (Pi.single i (EuclideanSpace.single k 1))) 0
    simpa [HasLineDerivAt,D] using this
  have s := (a.fun_add b).const_mul c
  --> s : Integrable (fun x => c * (g x * (2 * f x * D f i k x) + p x * f x ^ 2)) volume
  have m := integral_mono (iw h (g:=fun x => c*p x-c^2*g x^2) (by fun_prop)) ((di h i k).fun_add s) (fun x => by dsimp only; /-> x : X  ⊢ (c * p x - c ^ 2 * g x ^ 2) * f x ^ 2 ≤ D f i k x ^ 2 + c * (g x * (2 * f x * D f i k x) + p x * f x ^ 2) -/ nlinarith [sq_nonneg (D f i k x+c*g x*f x)])
  --> m : ∫ (x : X), (c * p x - c ^ 2 * g x ^ 2) * f x ^ 2 ≤ ∫ (x : X), D f i k x ^ 2 + c * (g x * (2 * f x * D f i k x) + p x * f x ^ 2)
  rw [integral_add (di h i k) s,integral_const_mul,integral_add a b,e] at m
  --> m : … ≤ (∫ (a : X), D f i k a ^ 2) + c * ((-∫ (x : X), p x * f x ^ 2) + ∫ (a : X), p a * f a ^ 2)
  simpa using m
lemma hy (i) (y:X→Space) (cy:Continuous y)
    (d:∀ (x:X) (t:ℝ) (v:Space),y (x+t • (Pi.single i v:X))=y x+t • v) (c:ℝ) (hc:0<c) :
    Integrable (fun x => 1/‖y x‖*f x^2) ∧ ∫ x,1/‖y x‖*f x^2 ≤ (K f i+c^2)/(2*c) := by
  have reg (e:ℝ) (he:0<e) : ∫ x,‖y x‖/(‖y x‖^2+e)*f x^2 ≤ (K f i+c^2)/(2*c) := by
    let s x := √(‖y x‖^2+e)
    have sp x : 0<s x := by dsimp [s]; /-> ⊢ 0 < √(‖y x‖ ^ 2 + e) -/ positivity
    have ss x : s x^2=‖y x‖^2+e := Real.sq_sqrt (by positivity)
    have cs : Continuous s := by fun_prop
    let g k x := y x k/s x
    let p k x := (1-g k x^2)/s x
    have cg k : Continuous (g k) := Continuous.div (by fun_prop) cs fun x => (sp x).ne'
    have cp k : Continuous (p k) := (continuous_const.sub ((cg k).pow 2)).div cs fun x => (sp x).ne'
    have b k := ib h i k c _ _ (cg k) (cp k) (by
      --> k : Fin 3  ⊢ ∀ (x : X), HasLineDerivAt ℝ (g k) (p k x) x (Pi.single i (EuclideanSpace.single k 1))
      intro x
      --> x : X
      have u := ((hasDerivAt_id' (0:ℝ)).smul_const (EuclideanSpace.single k (1:ℝ))).const_add (y x)
      --> u : HasDerivAt (fun x_1 => y x + x_1 • EuclideanSpace.single k 1) (1 • EuclideanSpace.single k 1) 0
      have v := ((hasDerivAt_id' (0:ℝ)).const_add (y x k)).fun_div ((u.norm_sq.add_const e).sqrt (by positivity)) (by positivity)
      --> v : HasDerivAt (fun y_1 => ((y x).ofLp k + y_1) / √(‖y x + y_1 • EuclideanSpace.single k 1‖ ^ 2 + e)) ((1 * √(‖y x + 0 • EuclideanSpace.single k 1‖ ^ 2 + e) - ((y x).ofLp k + 0) * (2 * inner ℝ (y x + 0 • EuclideanSpace.single k 1) (1 • EuclideanSpace.single k 1) / (2 * √(‖y x + 0 • EuclideanSpace.single k 1‖ ^ 2 + e)))) / √(‖y x + 0 • EuclideanSpace.single k 1‖ ^ 2 + e) ^ 2) 0
      refine (v.congr_deriv ?_).congr_of_eventuallyEq (.of_forall fun t => ?_)
      --> ⊢ (1 * √(‖y x + 0 • EuclideanSpace.single k 1‖ ^ 2 + e) - ((y x).ofLp k + 0) * (2 * inner ℝ (y x + 0 • EuclideanSpace.single k 1) (1 • EuclideanSpace.single k 1) / (2 * √(‖y x + 0 • EuclideanSpace.single k 1‖ ^ 2 + e)))) / √(‖y x + 0 • EuclideanSpace.single k 1‖ ^ 2 + e) ^ 2 = p k x
      · simp [p,g,s,EuclideanSpace.inner_single_right]; /-> ⊢ (√(‖y x‖ ^ 2 + e) - (y x).ofLp k * (2 * (y x).ofLp k / (2 * √(‖y x‖ ^ 2 + e)))) / √(‖y x‖ ^ 2 + e) ^ 2 = (1 - ((y x).ofLp k / √(‖y x‖ ^ 2 + e)) ^ 2) / √(‖y x‖ ^ 2 + e) -/ field_simp
      --> t : ℝ
      --> ⊢ (fun t => g k (x + t • Pi.single i (EuclideanSpace.single k 1))) t = (fun y_1 => ((y x).ofLp k + y_1) / √(‖y x + y_1 • EuclideanSpace.single k 1‖ ^ 2 + e)) t
      · simp only [g,s,d]; /-> ⊢ (y x + t • EuclideanSpace.single k 1).ofLp k / √(‖y x + t • EuclideanSpace.single k 1‖ ^ 2 + e) = ((y x).ofLp k + t) / √(‖y x + t • EuclideanSpace.single k 1‖ ^ 2 + e) -/ simp)
    --> b : ∀ (k : Fin 3), ∫ (x : X), (c * p k x - c ^ 2 * g k x ^ 2) * f x ^ 2 ≤ ∫ (x : X), D f i k x ^ 2
    have j k := iw h (g:=fun x => c*p k x-c^2*g k x^2) (((cp k).const_mul c).sub (((cg k).pow 2).const_mul _))
    --> j : ∀ (k : Fin 3), Integrable (fun x => (c * p k x - c ^ 2 * g k x ^ 2) * f x ^ 2) volume
    have t := Finset.sum_le_sum (s:=.univ) fun k _ => b k
    --> t : ∑ i, ∫ (x : X), (c * p i x - c ^ 2 * g i x ^ 2) * f x ^ 2 ≤ ∑ i_1, ∫ (x : X), D f i i_1 x ^ 2
    rw [←integral_finset_sum _ fun k _ => j k] at t
    --> t : ∫ (a : X), ∑ i, (c * p i a - c ^ 2 * g i a ^ 2) * f a ^ 2 ≤ ∑ i_1, ∫ (x : X), D f i i_1 x ^ 2
    have a := (iw h (g:=fun x => ‖y x‖/(‖y x‖^2+e)) (by fun_prop (disch:=intros;positivity))).const_mul (2*c)
    --> a : Integrable (fun x => 2 * c * (‖y x‖ / (‖y x‖ ^ 2 + e) * f x ^ 2)) volume
    have o := iw h (continuous_const (y:=c^2))
    --> o : Integrable (fun x => c ^ 2 * f x ^ 2) volume
    have m := integral_mono (a.sub o) (integrable_finset_sum .univ fun k _ => j k) (by
      --> ⊢ ((fun x => 2 * c * (‖y x‖ / (‖y x‖ ^ 2 + e) * f x ^ 2)) - fun x => c ^ 2 * f x ^ 2) ≤ fun a => ∑ i, (c * p i a - c ^ 2 * g i a ^ 2) * f a ^ 2
      intro x
      --> x : X  ⊢ … x ≤ (fun a => …) x
      have p0 := sp x
      --> p0 : 0 < s x
      have r : ‖y x‖≤ s x := by nlinarith [ss x]
      have q : ∑ k,g k x^2≤1 := by
        simp only [g,div_pow,←Finset.sum_div,←EuclideanSpace.real_norm_sq_eq]
        --> ⊢ ‖y x‖ ^ 2 / s x ^ 2 ≤ 1
        rw [div_le_one (by positivity)]; /-> ⊢ ‖y x‖ ^ 2 ≤ s x ^ 2 -/ linarith [ss x]
      have w : ‖y x‖/(‖y x‖^2+e)≤1/s x := by
        rw [←ss,div_le_div_iff₀ (by positivity) p0]; /-> ⊢ ‖y x‖ * s x ≤ 1 * s x ^ 2 -/ nlinarith
      have q := mul_le_mul_of_nonneg_left q (show 0≤(c/s x+c^2)*f x^2 by positivity)
      --> q : (c / s x + c ^ 2) * f x ^ 2 * ∑ k, g k x ^ 2 ≤ (c / s x + c ^ 2) * f x ^ 2 * 1
      have w := mul_le_mul_of_nonneg_left w (show 0≤2*c*f x^2 by positivity)
      --> w : 2 * c * f x ^ 2 * (‖y x‖ / (‖y x‖ ^ 2 + e)) ≤ 2 * c * f x ^ 2 * (1 / s x)
      simp only [Pi.sub_apply,Fin.sum_univ_three,p] at q ⊢
      --> q : (c / s x + c ^ 2) * f x ^ 2 * (g 0 x ^ 2 + g 1 x ^ 2 + g 2 x ^ 2) ≤ (c / s x + c ^ 2) * f x ^ 2 * 1
      --> ⊢ … - c ^ 2 * f x ^ 2 ≤ (c * ((1 - g 0 x ^ 2) / s x) - c ^ 2 * g 0 x ^ 2) * f x ^ 2 + (c * ((1 - g 1 x ^ 2) / s x) - c ^ 2 * g 1 x ^ 2) * f x ^ 2 + (c * ((1 - g 2 x ^ 2) / s x) - c ^ 2 * g 2 x ^ 2) * f x ^ 2
      linear_combination q+w)
    --> m : ∫ (x : X), ((fun x => 2 * c * (‖y x‖ / (‖y x‖ ^ 2 + e) * f x ^ 2)) - fun x => c ^ 2 * f x ^ 2) x ≤ ∫ (x : X), ∑ i, (c * p i x - c ^ 2 * g i x ^ 2) * f x ^ 2
    rw [integral_sub' a o,integral_const_mul,integral_const_mul,h.2.2.2] at m
    --> m : (2 * c * ∫ (a : X), ‖y a‖ / (‖y a‖ ^ 2 + e) * f a ^ 2) - c ^ 2 * 1 ≤ …
    rw [le_div_iff₀ (by positivity),K]; /-> ⊢ (∫ (x : X), ‖y x‖ / (‖y x‖ ^ 2 + e) * f x ^ 2) * (2 * c) ≤ (∑ k, ∫ (x : X), D f i k x ^ 2) + c ^ 2 -/ linarith
  let F (n:ℕ) x := ‖y x‖/(‖y x‖^2+1/(n+1))*f x^2
  have fi n : Integrable (F n) := iw h (by fun_prop (disch:=intros;/-> n : ℕ;  x✝ : X  ⊢ ‖y x✝‖ ^ 2 + 1 / (↑n + 1) ≠ 0 -/ positivity))
  have t x : Tendsto (F · x) atTop (𝓝 (1/‖y x‖*f x^2)) := by
    by_cases z:‖y x‖=0
    --> z : ‖y x‖ = 0
    · simp [F,z]
    --> z : ¬‖y x‖ = 0
    rw [show 1/‖y x‖=‖y x‖/(‖y x‖^2+0) by rw [add_zero];/-> ⊢ 1 / ‖y x‖ = ‖y x‖ / ‖y x‖ ^ 2 -/ field_simp]
    --> ⊢ Tendsto (fun x_1 => F x_1 x) atTop (𝓝 (‖y x‖ / (‖y x‖ ^ 2 + 0) * f x ^ 2))
    exact (tendsto_const_nhds.div (tendsto_one_div_add_atTop_nhds_zero_nat.const_add _) (by simpa using z)).mul_const _
  have l : ∫⁻ x,ENNReal.ofReal (1/‖y x‖*f x^2) ≤ .ofReal ((K f i+c^2)/(2*c)) := by
    rw [←lintegral_congr fun x => (ENNReal.tendsto_ofReal (t x)).liminf_eq]
    --> ⊢ ∫⁻ (a : X), liminf (fun a_1 => ENNReal.ofReal (F a_1 a)) atTop ≤ ENNReal.ofReal ((K f i + c ^ 2) / (2 * c))
    refine (lintegral_liminf_le' fun n => (fi n).aemeasurable.ennreal_ofReal).trans (liminf_le_of_frequently_le' (.of_forall fun n => ?_))
    --> n : ℕ  ⊢ ∫⁻ (a : X), ENNReal.ofReal (F n a) ≤ ENNReal.ofReal ((K f i + c ^ 2) / (2 * c))
    rw [←ofReal_integral_eq_lintegral_ofReal (fi n) (.of_forall fun x => by dsimp [F];/-> x : X  ⊢ 0 ≤ ‖y x‖ / (‖y x‖ ^ 2 + 1 / (↑n + 1)) * f x ^ 2 -/ positivity)]
    --> ⊢ ENNReal.ofReal (∫ (x : X), F n x) ≤ ENNReal.ofReal ((K f i + c ^ 2) / (2 * c))
    exact ENNReal.ofReal_le_ofReal (reg _ (by positivity))
  have p : 0≤ᵐ[volume] fun x => 1/‖y x‖*f x^2 := .of_forall fun x => by dsimp;/-> x : X  ⊢ 0 ≤ 1 / ‖y x‖ * f x ^ 2 -/ positivity
  have cf := h.1.continuous
  --> cf : Continuous f
  have j : Integrable (fun x => 1/‖y x‖*f x^2) := ⟨Measurable.aestronglyMeasurable (by fun_prop),(hasFiniteIntegral_iff_ofReal p).2 (l.trans_lt ENNReal.ofReal_lt_top)⟩
  rw [←ofReal_integral_eq_lintegral_ofReal j p] at l
  --> l : ENNReal.ofReal (∫ (x : X), 1 / ‖y x‖ * f x ^ 2) ≤ ENNReal.ofReal ((K f i + c ^ 2) / (2 * c))
  exact ⟨j,(ENNReal.ofReal_le_ofReal_iff (by unfold K;positivity)).1 l⟩
end
def A (f:X→ℝ) (a:Space) := ∑ i,∫ x:X,1/‖x i-a‖*f x^2
def R (f:X→ℝ) := ∑ i,∑ j∈Finset.Iio i,∫ x:X,1/‖x i-x j‖*f x^2
def T (f:X→ℝ) := ∑ i,K f i
def V (f:X→ℝ) (l:List (ℝ×Space)) := (l.map fun n => n.1*A f n.2).sum
lemma ap (f a) : 0≤A f a := by unfold A;positivity
lemma ab {f} (h:St f) (c:ℝ) (p:0<c) (a) : A f a≤(T f+43*c^2)/(2*c) := by
  refine (Finset.sum_le_sum fun i _ => (hy h i (fun x => x i-a) (by fun_prop) (by intros;simp;abel) c p).2).trans ?_
  --> ⊢ ∑ i, (K f i + c ^ 2) / (2 * c) ≤ (T f + 43 * c ^ 2) / (2 * c)
  simp [←Finset.sum_div,Finset.sum_add_distrib,T]
def I (g:X→ℝ) (v:ℝ) := Integrable g ∧ ∫ x,g x=v
lemma I.add {f g a b} (h:I f a) (j:I g b) : I (fun x => f x+g x) (a+b) := ⟨h.1.add j.1,by rw [integral_add h.1 j.1,h.2,j.2]⟩
lemma I.mul {f a} (h:I f a) (c:ℝ) : I (fun x => c*f x) (c*a) := ⟨h.1.const_mul c,by rw [integral_const_mul,h.2]⟩
lemma su {n} (s:Finset (Fin n)) {f:Fin n→X→ℝ} {a:Fin n→ℝ} (h:∀ i∈s,I (f i) (a i)) : I (fun x => ∑ i∈s,f i x) (∑ i∈s,a i) := …  -- left out, as it's much like another proof
lemma io {g:X→ℝ} (h:Integrable g) : I g (∫ x,g x) := ⟨h,rfl⟩
lemma en {f} (h:St f) (l) : (molecule 43 22 l).energy f=T f/2+R f-V f l+nuclearRepulsion l := by
  have v : I (fun x => (∑ i,(l.map fun n => n.1/‖x i-n.2‖).sum)*f x^2) (V f l) := by
    induction l with
    --> ⊢ I (fun x => (∑ i, (List.map (fun n => n.1 / ‖x i - n.2‖) []).sum) * f x ^ 2) (V f [])
    | nil => simp [I,V]
    | cons n l z =>
      --> n : ℝ × Space
      --> z : I (fun x => (∑ i, (List.map (fun n => n.1 / ‖x i - n.2‖) l).sum) * f x ^ 2) (V f l)
      --> ⊢ I (fun x => (∑ i, (List.map (fun n => n.1 / ‖x i - n.2‖) (n :: l)).sum) * f x ^ 2) (V f (n :: l))
      convert ((su .univ fun i _ => io (hy h i (fun x => x i-n.2) (by fun_prop) (by intros;simp;abel) 1 one_pos).1).mul n.1).add z using 1
      --> ⊢ … = fun x => n.1 * ∑ i, 1 / ‖x i - n.2‖ * f x ^ 2 + (∑ i, (List.map (fun n => n.1 / ‖x i - n.2‖) l).sum) * f x ^ 2
      all_goals simp [V,A,Finset.sum_add_distrib,add_mul,Finset.mul_sum,Finset.sum_mul,div_eq_mul_inv,mul_assoc]
  have r : I _ (R f) := su .univ fun i _ => su (.Iio i) fun j m => io (hy h i (fun x => x i-x j) (by fun_prop) (by intros;simp [(Finset.mem_Iio.1 m).ne];abel) 1 one_pos).1
  --> r : I (fun x => ∑ i, ∑ i_1 < i, 1 / ‖x i - x i_1‖ * f x ^ 2) (R f)
  have t : I _ (T f) := su .univ fun i _ => su .univ fun k _ => io (di h i k)
  --> t : I (fun x => ∑ i, ∑ i_1, D f i i_1 x ^ 2) (T f)
  have o : I (fun x => f x^2) 1 := ⟨by simpa using iw h (continuous_const (y:=1)),h.2.2.2⟩
  refine Eq.trans (integral_congr_ae (.of_forall fun x => ?_)) (((((t.mul (1/2)).add r).add (v.mul (-1))).add (o.mul (nuclearRepulsion l))).2.trans (by ring))
  --> x : Fin 43 → Space
  --> ⊢ (fun x => kinetic (molecule 43 22 l).mass f x + (molecule 43 22 l).potential x * f x ^ 2) x = 1 / 2 * ∑ i, ∑ i_1, D f i i_1 x ^ 2 + ∑ i, ∑ i_1 < i, 1 / ‖x i - x i_1‖ * f x ^ 2 + -1 * ((∑ i, (List.map (fun n => n.1 / ‖x i - n.2‖) l).sum) * f x ^ 2) + nuclearRepulsion l * f x ^ 2
  simp only [molecule,kinetic,coulomb,D,Finset.sum_sub_distrib,←Finset.sum_mul,←Finset.sum_div]
  ring
lemma sc {f} (h:St f) (t:ℝ) (p:0<t) : ∃ g,St g ∧ T g=t^2*T f ∧ R g=t*R f := by
  let c := √(t^Module.finrank ℝ X)
  have e (u:X→ℝ) : ∫ x,u x=∫ x,c^2*u (t • x) := by
    rw [integral_const_mul,Measure.integral_comp_smul_of_nonneg volume u t (hR:=p.le),Real.sq_sqrt (by positivity),smul_eq_mul]
    --> ⊢ ∫ (x : X), u x = t ^ Module.finrank ℝ X * ((t ^ Module.finrank ℝ X)⁻¹ * ∫ (x : X), u x)
    field_simp
  clear_value c
  refine ⟨fun x => c*f (t • x),⟨contDiff_const.mul (h.1.comp (contDiff_const_smul t)),(h.2.1.comp_smul p.ne').mul_left,?_,?_⟩,?_,?_⟩
  --> ⊢ (molecule 43 22 []).Allowed fun x => c * f (t • x)
  · intro i j a b x
    --> i j : Fin 43;  a : i ≠ j;  b : ↑i < 22 ↔ ↑j < 22;  x : Fin 43 → Space
    --> ⊢ (fun x => c * f (t • x)) (x ∘ ⇑(Equiv.swap i j)) = -(fun x => c * f (t • x)) x
    exact (congrArg (c*·) (h.2.2.1 i j a b (t • x))).trans (mul_neg _ _)
  --> ⊢ ∫ (x : Fin 43 → Space), (fun x => c * f (t • x)) x ^ 2 = 1
  · simp only [mul_pow];/-> ⊢ ∫ (x : Fin 43 → Space), c ^ 2 * f (t • x) ^ 2 = 1 -/ exact (e _).symm.trans h.2.2.2
  --> ⊢ (T fun x => c * f (t • x)) = t ^ 2 * T f
  · simp only [T,K,Finset.mul_sum]
    --> ⊢ ∑ i, ∑ k, ∫ (x : X), D (fun x => c * f (t • x)) i k x ^ 2 = ∑ x, ∑ i, t ^ 2 * ∫ (x_1 : X), D f x i x_1 ^ 2
    refine Finset.sum_congr rfl fun i _ => Finset.sum_congr rfl fun k _ => ?_
    --> i : Fin 43;  x✝¹ : i ∈ Finset.univ;  k : Fin 3;  x✝ : k ∈ Finset.univ
    --> ⊢ ∫ (x : X), D (fun x => c * f (t • x)) i k x ^ 2 = t ^ 2 * ∫ (x : X), D f i k x ^ 2
    symm;rw [e,←integral_const_mul];congr 1;ext x
    --> x : X  ⊢ t ^ 2 * (c ^ 2 * D f i k (t • x) ^ 2) = D (fun x => c * f (t • x)) i k x ^ 2
    have d : HasFDerivAt (fun x:X => c*f (t • x)) _ x := ((h.1.differentiable (by simp) (t • x)).hasFDerivAt.comp x ((hasFDerivAt_id (𝕜:=ℝ) x).const_smul t)).const_mul c
    --> d : HasFDerivAt (fun x => c * f (t • x)) (c • fderiv ℝ f (t • x) ∘SL (t • ContinuousLinearMap.id ℝ X)) x
    simp only [D,d.fderiv];simp;/-> ⊢ t ^ 2 * (c ^ 2 * (fderiv ℝ f (t • x)) (Pi.single i (EuclideanSpace.single k 1)) ^ 2) = (c * (t * (fderiv ℝ f (t • x)) (Pi.single i (EuclideanSpace.single k 1)))) ^ 2 -/ ring
  --> ⊢ (R fun x => c * f (t • x)) = t * R f
  · simp only [R,Finset.mul_sum]
    --> ⊢ ∑ x, ∑ x_1 < x, ∫ (x_2 : X), 1 / ‖x_2 x - x_2 x_1‖ * (c * f (t • x_2)) ^ 2 = ∑ x, ∑ i < x, t * ∫ (x_1 : X), 1 / ‖x_1 x - x_1 i‖ * f x_1 ^ 2
    refine Finset.sum_congr rfl fun i _ => Finset.sum_congr rfl fun k _ => ?_
    --> i : Fin 43;  x✝¹ : i ∈ Finset.univ;  k : Fin 43;  x✝ : k ∈ Finset.Iio i
    --> ⊢ ∫ (x : X), 1 / ‖x i - x k‖ * (c * f (t • x)) ^ 2 = t * ∫ (x : X), 1 / ‖x i - x k‖ * f x ^ 2
    symm;rw [e,←integral_const_mul];congr 1;ext x
    --> x : X
    --> ⊢ t * (c ^ 2 * (1 / ‖(t • x) i - (t • x) k‖ * f (t • x) ^ 2)) = 1 / ‖x i - x k‖ * (c * f (t • x)) ^ 2
    simp only [Pi.smul_apply,←smul_sub,norm_smul,Real.norm_of_nonneg p.le];/-> ⊢ t * (c ^ 2 * (1 / (t * ‖x i - x k‖) * f (t • x) ^ 2)) = 1 / ‖x i - x k‖ * (c * f (t • x)) ^ 2 -/ field_simp
lemma cmpE {f} (h:St f) (l m) (s b:ℝ) (p:0<s) (q:s≤1) (v:∀ g,0≤V g l)
    (bd:∀ g,St g→V g l≤T g/2+40000)
    (w:∀ g,St g→V g m-s*V g l≤(1-s)*T g/2+b) :
    (molecule 43 22 l).groundEnergy-nuclearRepulsion l-b+nuclearRepulsion m≤(molecule 43 22 m).groundEnergy := by
  have r g : 0≤R g := by unfold R;/-> ⊢ 0 ≤ ∑ i, ∑ j < i, ∫ (x : X), 1 / ‖x i - x j‖ * g x ^ 2 -/ positivity
  have lo g (j:St g) : (molecule 43 22 l).groundEnergy≤T g/2+R g-V g l+nuclearRepulsion l := by
    refine csInf_le ⟨nuclearRepulsion l-40000,?_⟩ ⟨g,j,en j l⟩
    --> ⊢ nuclearRepulsion l - 40000 ∈ lowerBounds ((molecule 43 22 l).energy '' {ψ | (molecule 43 22 l).IsState ψ})
    rintro _ ⟨u,k,rfl⟩
    --> u : (Fin 43 → Space) → ℝ;  k : u ∈ {ψ | (molecule 43 22 l).IsState ψ}
    --> ⊢ nuclearRepulsion l - 40000 ≤ (molecule 43 22 l).energy u
    linarith [en k l,r u,bd u k]
  have c : Continuous fun t:ℝ => t^2*T f/2+t*R f := by fun_prop
  have z : (molecule 43 22 l).groundEnergy-nuclearRepulsion l≤0 := by
    apply ge_of_tendsto ((c.tendsto' 0 0 (by simp)).mono_left (nhdsWithin_le_nhds (s:=Set.Ioi 0)))
    --> ⊢ ∀ᶠ (c : ℝ) in 𝓝[>] 0, (molecule 43 22 l).groundEnergy - nuclearRepulsion l ≤ c ^ 2 * T f / 2 + c * R f
    filter_upwards [self_mem_nhdsWithin] with t p
    --> t : ℝ;  p : t ∈ Set.Ioi 0
    --> ⊢ (molecule 43 22 l).groundEnergy - nuclearRepulsion l ≤ t ^ 2 * T f / 2 + t * R f
    obtain ⟨g,j,a,b⟩ := sc h t p
    --> w : ∀ (g : (Fin 43 → Space) → ℝ), St g → V g m - s * V g l ≤ (1 - s) * T g / 2 + b✝
    --> g : (Fin 43 → Space) → ℝ;  j : St g;  a : T g = t ^ 2 * T f;  b : R g = t * R f
    linarith [lo g j,v g]
  refine le_csInf ⟨_,f,h,rfl⟩ ?_
  --> ⊢ ∀ b_1 ∈ (molecule 43 22 m).energy '' {ψ | (molecule 43 22 m).IsState ψ}, … ≤ b_1
  rintro _ ⟨g,j,rfl⟩
  --> g : (Fin 43 → Space) → ℝ;  j : g ∈ {ψ | (molecule 43 22 m).IsState ψ}
  --> ⊢ (molecule 43 22 l).groundEnergy - nuclearRepulsion l - b + nuclearRepulsion m ≤ (molecule 43 22 m).energy g
  rw [en j m]
  --> ⊢ … ≤ T g / 2 + R g - V g m + nuclearRepulsion m
  nlinarith [lo g j,w g j,r g]
lemma nb (a b:Space) (l u:ℝ) (h:0<u ∧ l^2≤(∑ k,(a k-b k)^2)⁻¹ ∧ (∑ k,(a k-b k)^2)⁻¹≤u^2) : l≤‖a-b‖⁻¹ ∧ ‖a-b‖⁻¹≤u := by
  have e : (∑ k,(a k-b k)^2)⁻¹=‖a-b‖⁻¹^2 := by simp [EuclideanSpace.real_norm_sq_eq]
  rw [e] at h
  --> h : 0 < u ∧ l ^ 2 ≤ ‖a - b‖⁻¹ ^ 2 ∧ ‖a - b‖⁻¹ ^ 2 ≤ u ^ 2
  exact ⟨le_of_sq_le_sq h.2.1 (by positivity),le_of_sq_le_sq h.2.2 h.1.le⟩
set_option maxHeartbeats 4000000
lemma nr : 0≤nuclearRepulsion changed-nuclearRepulsion nuclei ∧ nuclearRepulsion changed-nuclearRepulsion nuclei≤3 := by
  have h0_11 := nb !₂[-0.009, -0.051, -5.689] !₂[-0.036, 2.069, 5.952] (845/10000) (846/10000) (by norm_num [Fin.sum_univ_succ])
  cases h0_11
  have h1_11 := nb !₂[-0.028, -0.866, -2.928] !₂[-0.036, 2.069, 5.952] (1069/10000) (1070/10000) (by norm_num [Fin.sum_univ_succ])
  cases h1_11
  have h2_11 := nb !₂[0.043, 1.398, -1.151] !₂[-0.036, 2.069, 5.952] (1401/10000) (1402/10000) (by norm_num [Fin.sum_univ_succ])
  cases h2_11
  have h3_11 := nb !₂[-1.641, 1.128, -6.102] !₂[-0.036, 2.069, 5.952] (819/10000) (820/10000) (by norm_num [Fin.sum_univ_succ])
  cases h3_11
  have h4_11 := nb !₂[1.689, 1.028, -6.109] !₂[-0.036, 2.069, 5.952] (817/10000) (818/10000) (by norm_num [Fin.sum_univ_succ])
  … (48 more lines like those above)
  cases h12_15
  simp only [nuclearRepulsion,nuclei,changed,List.map_cons,List.map_nil,List.sum_cons,List.sum_nil,div_eq_mul_inv]
  constructor <;> linarith
theorem main : Facts → Claim (-3354) ∧ ¬Claim (3099.1) := by
  intro _
  --> a✝ : Facts
  unfold Claim quantity
  --> ⊢ -3354 ≤ (molecule 43 22 changed).groundEnergy - (molecule 43 22 nuclei).groundEnergy ∧ ¬3099.1 ≤ (molecule 43 22 changed).groundEnergy - (molecule 43 22 nuclei).groundEnergy
  by_cases e:∃ f,St f
  --> e : ∃ f, St f
  · obtain ⟨f,h⟩ := e
    have a := cmpE h nuclei changed (38/39) 3354 (by norm_num) (by norm_num) (by intro g ; simp only [V,nuclei,changed,List.map_cons,List.map_nil,List.sum_cons,List.sum_nil]; linarith [ap g !₂[-0.009, -0.051, -5.689],ap g !₂[-0.028, -0.866, -2.928],ap g !₂[0.043, 1.398, -1.151],ap g !₂[-1.641, 1.128, -6.102],ap g !₂[1.689, 1.028, -6.109],ap g !₂[-0.061, -1.689, -6.931],ap g !₂[-1.728, -1.977, -2.553],ap g !₂[1.603, -2.077, -2.56],ap g !₂[1.743, 2.51, -1.47],ap g !₂[-1.588, 2.61, -1.464],ap g !₂[0.025, 0.637, 1.282],ap g !₂[-0.036, 2.069, 5.952],ap g !₂[0.007, -0.125, 3.719],ap g !₂[0.016, -2.424, 4.888],ap g !₂[-0.07, 3.786, 7.779],ap g !₂[0.019, -4.249, 6.169]]) (by intro g j; simp only [V,nuclei,changed,List.map_cons,List.map_nil,List.sum_cons,List.sum_nil]; linarith [ap g !₂[-0.009, -0.051, -5.689],ab j 43 (by norm_num) !₂[-0.009, -0.051, -5.689],ap g !₂[-0.028, -0.866, -2.928],ab j 43 (by norm_num) !₂[-0.028, -0.866, -2.928],ap g !₂[0.043, 1.398, -1.151],ab j 43 (by norm_num) !₂[0.043, 1.398, -1.151],ap g !₂[-1.641, 1.128, -6.102],ab j 43 (by norm_num) !₂[-1.641, 1.128, -6.102],ap g !₂[1.689, 1.028, -6.109],ab j 43 (by norm_num) !₂[1.689, 1.028, -6.109],ap g !₂[-0.061, -1.689, -6.931],ab j 43 (by norm_num) !₂[-0.061, -1.689, -6.931],ap g !₂[-1.728, -1.977, -2.553],ab j 43 (by norm_num) !₂[-1.728, -1.977, -2.553],ap g !₂[1.603, -2.077, -2.56],ab j 43 (by norm_num) !₂[1.603, -2.077, -2.56],ap g !₂[1.743, 2.51, -1.47],ab j 43 (by norm_num) !₂[1.743, 2.51, -1.47],ap g !₂[-1.588, 2.61, -1.464],ab j 43 (by norm_num) !₂[-1.588, 2.61, -1.464],ap g !₂[0.025, 0.637, 1.282],ab j 43 (by norm_num) !₂[0.025, 0.637, 1.282],ap g !₂[-0.036, 2.069, 5.952],ab j 43 (by norm_num) !₂[-0.036, 2.069, 5.952],ap g !₂[0.007, -0.125, 3.719],ab j 43 (by norm_num) !₂[0.007, -0.125, 3.719],ap g !₂[0.016, -2.424, 4.888],ab j 43 (by norm_num) !₂[0.016, -2.424, 4.888],ap g !₂[-0.07, 3.786, 7.779],ab j 43 (by norm_num) !₂[-0.07, 3.786, 7.779],ap g !₂[0.019, -4.249, 6.169],ab j 43 (by norm_num) !₂[0.019, -4.249, 6.169]]) (by intro g j; simp only [V,nuclei,changed,List.map_cons,List.map_nil,List.sum_cons,List.sum_nil]; linarith [ap g !₂[-0.009, -0.051, -5.689],ab j 78 (by norm_num) !₂[-0.009, -0.051, -5.689],ap g !₂[-0.028, -0.866, -2.928],ab j 78 (by norm_num) !₂[-0.028, -0.866, -2.928],ap g !₂[0.043, 1.398, -1.151],ab j 78 (by norm_num) !₂[0.043, 1.398, -1.151],ap g !₂[-1.641, 1.128, -6.102],ab j 78 (by norm_num) !₂[-1.641, 1.128, -6.102],ap g !₂[1.689, 1.028, -6.109],ab j 78 (by norm_num) !₂[1.689, 1.028, -6.109],ap g !₂[-0.061, -1.689, -6.931],ab j 78 (by norm_num) !₂[-0.061, -1.689, -6.931],ap g !₂[-1.728, -1.977, -2.553],ab j 78 (by norm_num) !₂[-1.728, -1.977, -2.553],ap g !₂[1.603, -2.077, -2.56],ab j 78 (by norm_num) !₂[1.603, -2.077, -2.56],ap g !₂[1.743, 2.51, -1.47],ab j 78 (by norm_num) !₂[1.743, 2.51, -1.47],ap g !₂[-1.588, 2.61, -1.464],ab j 78 (by norm_num) !₂[-1.588, 2.61, -1.464],ap g !₂[0.025, 0.637, 1.282],ab j 78 (by norm_num) !₂[0.025, 0.637, 1.282],ap g !₂[-0.036, 2.069, 5.952],ab j 78 (by norm_num) !₂[-0.036, 2.069, 5.952],ap g !₂[0.007, -0.125, 3.719],ab j 78 (by norm_num) !₂[0.007, -0.125, 3.719],ap g !₂[0.016, -2.424, 4.888],ab j 78 (by norm_num) !₂[0.016, -2.424, 4.888],ap g !₂[-0.07, 3.786, 7.779],ab j 78 (by norm_num) !₂[-0.07, 3.786, 7.779],ap g !₂[0.019, -4.249, 6.169],ab j 78 (by norm_num) !₂[0.019, -4.249, 6.169]])
    have b := cmpE h changed nuclei (35/36) 3096 (by norm_num) (by norm_num) (by intro g ; simp only [V,nuclei,changed,List.map_cons,List.map_nil,List.sum_cons,List.sum_nil]; linarith [ap g !₂[-0.009, -0.051, -5.689],ap g !₂[-0.028, -0.866, -2.928],ap g !₂[0.043, 1.398, -1.151],ap g !₂[-1.641, 1.128, -6.102],ap g !₂[1.689, 1.028, -6.109],ap g !₂[-0.061, -1.689, -6.931],ap g !₂[-1.728, -1.977, -2.553],ap g !₂[1.603, -2.077, -2.56],ap g !₂[1.743, 2.51, -1.47],ap g !₂[-1.588, 2.61, -1.464],ap g !₂[0.025, 0.637, 1.282],ap g !₂[-0.036, 2.069, 5.952],ap g !₂[0.007, -0.125, 3.719],ap g !₂[0.016, -2.424, 4.888],ap g !₂[-0.07, 3.786, 7.779],ap g !₂[0.019, -4.249, 6.169]]) (by intro g j; simp only [V,nuclei,changed,List.map_cons,List.map_nil,List.sum_cons,List.sum_nil]; linarith [ap g !₂[-0.009, -0.051, -5.689],ab j 43 (by norm_num) !₂[-0.009, -0.051, -5.689],ap g !₂[-0.028, -0.866, -2.928],ab j 43 (by norm_num) !₂[-0.028, -0.866, -2.928],ap g !₂[0.043, 1.398, -1.151],ab j 43 (by norm_num) !₂[0.043, 1.398, -1.151],ap g !₂[-1.641, 1.128, -6.102],ab j 43 (by norm_num) !₂[-1.641, 1.128, -6.102],ap g !₂[1.689, 1.028, -6.109],ab j 43 (by norm_num) !₂[1.689, 1.028, -6.109],ap g !₂[-0.061, -1.689, -6.931],ab j 43 (by norm_num) !₂[-0.061, -1.689, -6.931],ap g !₂[-1.728, -1.977, -2.553],ab j 43 (by norm_num) !₂[-1.728, -1.977, -2.553],ap g !₂[1.603, -2.077, -2.56],ab j 43 (by norm_num) !₂[1.603, -2.077, -2.56],ap g !₂[1.743, 2.51, -1.47],ab j 43 (by norm_num) !₂[1.743, 2.51, -1.47],ap g !₂[-1.588, 2.61, -1.464],ab j 43 (by norm_num) !₂[-1.588, 2.61, -1.464],ap g !₂[0.025, 0.637, 1.282],ab j 43 (by norm_num) !₂[0.025, 0.637, 1.282],ap g !₂[-0.036, 2.069, 5.952],ab j 43 (by norm_num) !₂[-0.036, 2.069, 5.952],ap g !₂[0.007, -0.125, 3.719],ab j 43 (by norm_num) !₂[0.007, -0.125, 3.719],ap g !₂[0.016, -2.424, 4.888],ab j 43 (by norm_num) !₂[0.016, -2.424, 4.888],ap g !₂[-0.07, 3.786, 7.779],ab j 43 (by norm_num) !₂[-0.07, 3.786, 7.779],ap g !₂[0.019, -4.249, 6.169],ab j 43 (by norm_num) !₂[0.019, -4.249, 6.169]]) (by intro g j; simp only [V,nuclei,changed,List.map_cons,List.map_nil,List.sum_cons,List.sum_nil]; linarith [ap g !₂[-0.009, -0.051, -5.689],ab j 72 (by norm_num) !₂[-0.009, -0.051, -5.689],ap g !₂[-0.028, -0.866, -2.928],ab j 72 (by norm_num) !₂[-0.028, -0.866, -2.928],ap g !₂[0.043, 1.398, -1.151],ab j 72 (by norm_num) !₂[0.043, 1.398, -1.151],ap g !₂[-1.641, 1.128, -6.102],ab j 72 (by norm_num) !₂[-1.641, 1.128, -6.102],ap g !₂[1.689, 1.028, -6.109],ab j 72 (by norm_num) !₂[1.689, 1.028, -6.109],ap g !₂[-0.061, -1.689, -6.931],ab j 72 (by norm_num) !₂[-0.061, -1.689, -6.931],ap g !₂[-1.728, -1.977, -2.553],ab j 72 (by norm_num) !₂[-1.728, -1.977, -2.553],ap g !₂[1.603, -2.077, -2.56],ab j 72 (by norm_num) !₂[1.603, -2.077, -2.56],ap g !₂[1.743, 2.51, -1.47],ab j 72 (by norm_num) !₂[1.743, 2.51, -1.47],ap g !₂[-1.588, 2.61, -1.464],ab j 72 (by norm_num) !₂[-1.588, 2.61, -1.464],ap g !₂[0.025, 0.637, 1.282],ab j 72 (by norm_num) !₂[0.025, 0.637, 1.282],ap g !₂[-0.036, 2.069, 5.952],ab j 72 (by norm_num) !₂[-0.036, 2.069, 5.952],ap g !₂[0.007, -0.125, 3.719],ab j 72 (by norm_num) !₂[0.007, -0.125, 3.719],ap g !₂[0.016, -2.424, 4.888],ab j 72 (by norm_num) !₂[0.016, -2.424, 4.888],ap g !₂[-0.07, 3.786, 7.779],ab j 72 (by norm_num) !₂[-0.07, 3.786, 7.779],ap g !₂[0.019, -4.249, 6.169],ab j 72 (by norm_num) !₂[0.019, -4.249, 6.169]])
    --> f : (Fin 43 → Space) → ℝ;  h : St f
    --> a : (molecule 43 22 nuclei).groundEnergy - nuclearRepulsion nuclei - 3354 + nuclearRepulsion changed ≤ (molecule 43 22 changed).groundEnergy
    --> b : (molecule 43 22 changed).groundEnergy - nuclearRepulsion changed - 3096 + nuclearRepulsion nuclei ≤ (molecule 43 22 nuclei).groundEnergy
    constructor <;> linarith [nr.1,nr.2]
  --> e : ¬∃ f, St f
  · have z l : {f | (molecule 43 22 l).IsState f}=∅ := Set.eq_empty_of_forall_notMem fun f h => e ⟨f,h⟩
    have w l : (molecule 43 22 l).groundEnergy=0 := by
      unfold Particles.groundEnergy
      --> ⊢ sInf ((molecule 43 22 l).energy '' {ψ | (molecule 43 22 l).IsState ψ}) = 0
      erw [z];/-> ⊢ sInf ((molecule 43 22 l).energy '' ∅) = 0 -/ simp
    norm_num [w]
```
